# Two isomers of BeLiNH: bounds proved in Lean

## Problem

I want rigorous lower and upper bounds on the ground-state energy of BeLiNH at a geometry A minus that at a geometry B, in hartree. A is the radical BeLiNH (SMILES [Li][N][BeH]). B is the cluster BeLiNH. The Hamiltonian is the nonrelativistic Coulomb one, with fixed point nuclei, and each energy includes their repulsion. The Lean file below gives their positions in bohr. Each energy is the infimum over states of every spin.

## Result

The exact value is between -30.11521 and 31.69524.

## The claim in Lean 4

```lean
import Mathlib

open MeasureTheory

abbrev Space := EuclideanSpace ℝ (Fin 3)

/-- `N` quantum particles: their masses, their potential energy, and a condition on their wave function. -/
structure Particles (N : ℕ) where
  mass : Fin N → ℝ
  potential : (Fin N → Space) → ℝ
  Allowed : ((Fin N → Space) → ℝ) → Prop

def Particles.IsState {N : ℕ} (S : Particles N) (ψ : (Fin N → Space) → ℝ) : Prop :=
  ContDiff ℝ (⊤ : ℕ∞) ψ ∧ HasCompactSupport ψ ∧ S.Allowed ψ ∧ ∫ x, ψ x ^ 2 = 1

noncomputable def kinetic {N : ℕ} (mass : Fin N → ℝ) (ψ : (Fin N → Space) → ℝ)
    (x : Fin N → Space) : ℝ :=
  ∑ i, ∑ k, fderiv ℝ ψ x (Pi.single i (EuclideanSpace.single k 1)) ^ 2 / (2 * mass i)

noncomputable def Particles.energy {N : ℕ} (S : Particles N) (ψ : (Fin N → Space) → ℝ) : ℝ :=
  ∫ x, (kinetic S.mass ψ x + S.potential x * ψ x ^ 2)

noncomputable def Particles.groundEnergy {N : ℕ} (S : Particles N) : ℝ :=
  sInf (S.energy '' {ψ | S.IsState ψ})

/-- The Pauli principle for electrons, of which the first `up` have spin up and the rest spin down. -/
def Pauli {N : ℕ} (up : ℕ) (ψ : (Fin N → Space) → ℝ) : Prop :=
  ∀ i j : Fin N, i ≠ j → (i.val < up ↔ j.val < up) → ∀ x, ψ (x ∘ Equiv.swap i j) = -ψ x

/-- The Coulomb energy of electrons at `x`, among nuclei given as (charge, position). -/
noncomputable def coulomb {N : ℕ} (nuclei : List (ℝ × Space)) (x : Fin N → Space) : ℝ :=
  ∑ i, ((∑ j ∈ Finset.Iio i, 1 / ‖x i - x j‖) - (nuclei.map fun n => n.1 / ‖x i - n.2‖).sum)

/-- The Coulomb repulsion of the nuclei, with each pair counted once. -/
noncomputable def nuclearRepulsion : List (ℝ × Space) → ℝ
  | [] => 0
  | n :: rest => (rest.map fun m => n.1 * m.1 / ‖n.2 - m.2‖).sum + nuclearRepulsion rest

/-- `N` electrons, `up` of them with spin up, among fixed nuclei. -/
noncomputable def molecule (N up : ℕ) (nuclei : List (ℝ × Space)) : Particles N where
  mass _ := 1
  potential x := coulomb nuclei x + nuclearRepulsion nuclei
  Allowed := Pauli up

/-- The same particles, with a further condition on their wave function. -/
def Particles.restrict {N : ℕ} (S : Particles N) (P : ((Fin N → Space) → ℝ) → Prop) : Particles N :=
  { S with Allowed := fun ψ => S.Allowed ψ ∧ P ψ }

/-- The same particles, with `V` added to their potential energy. -/
def Particles.perturb {N : ℕ} (S : Particles N) (V : (Fin N → Space) → ℝ) : Particles N :=
  { S with potential := fun x => S.potential x + V x }

/-- The energy levels, by the min-max principle. They are counted from 0, with multiplicity. -/
noncomputable def Particles.level {N : ℕ} (S : Particles N) (k : ℕ) : ℝ :=
  sInf {E | ∃ ψ : Fin (k + 1) → (Fin N → Space) → ℝ, ∀ c : Fin (k + 1) → ℝ, ∑ a, c a ^ 2 = 1 →
    S.IsState (∑ a, c a • ψ a) ∧ S.energy (∑ a, c a • ψ a) ≤ E}

noncomputable def mean {N : ℕ} (f ψ : (Fin N → Space) → ℝ) : ℝ :=
  ∫ x, f x * ψ x ^ 2

/-- The value of `A` in the ground state, or its least value if there are several: the lower limit of
`A ψ` as the energy of `ψ` tends to the lowest. -/
noncomputable def Particles.groundValue {N : ℕ} (S : Particles N) (A : ((Fin N → Space) → ℝ) → ℝ) : ℝ :=
  sSup {a | ∃ ε > 0, ∀ ψ, S.IsState ψ → S.energy ψ ≤ S.groundEnergy + ε → a ≤ A ψ}

noncomputable def geometryA : List (ℝ × Space) :=
  [(3, !₂[0, 0, 3.789]), (7, !₂[0, 0, 0.453]), (4, !₂[0, 0, -2.402]),
   (1, !₂[0, 0, -4.929])]

noncomputable def geometryB : List (ℝ × Space) :=
  [(3, !₂[-2.988, -0.993, 0]), (7, !₂[-0.025, 0.618, 0]), (4, !₂[2.278, -0.973, 0]),
   (1, !₂[0.03, 2.548, 0])]

noncomputable def quantity : ℝ :=
  (molecule 15 8 geometryA).groundEnergy
    - (molecule 15 8 geometryB).groundEnergy

def Claim (bound : ℝ) : Prop :=
  bound ≤ quantity
```

## Numerical facts

These assertions were checked in ball arithmetic. The proof assumes them, as the proposition `Facts` about exact real numbers, with their definitions in the namespace `Numerics`. A body of `...` stands for an array in the certificate.

```python
# Left out here: 63 repetitive lines, which define qm_gauss_derivative, qm_gauss_coefficient, qm_boys_down, qm_hermite_coulomb, qm_expansion, qm_product, qm_overlap, qm_slopes, qm_triple.

def XX(g: Nat, i: Nat, j: Nat) -> Real:
    return (((real(0) if j==0 else real(0) if j==1 else real(3.789)) if i==0 else (real(0) if j==0 else real(0) if j==1 else real(0.453)) if i==1 else (real(0) if j==0 else real(0) if j==1 else real(-2.402)) if i==2 else (real(0) if j==0 else real(0) if j==1 else real(-4.929))) if g==0 else ((real(-2.988) if j==0 else real(-0.993) if j==1 else real(0)) if i==0 else (real(-0.025) if j==0 else real(0.618) if j==1 else real(0)) if i==1 else (real(2.278) if j==0 else real(-0.973) if j==1 else real(0)) if i==2 else (real(0.03) if j==0 else real(2.548) if j==1 else real(0))))
def ZN(i: Nat) -> Real:
    return (real(3) if i==0 else real(7) if i==1 else real(4) if i==2 else real(1))
def ba(g: Nat, p: Nat, k: Nat) -> Real: ...
def co(g: Nat, s: Nat, i: Nat, p: Nat) -> Real: ...
def NR(g: Nat) -> Real:
    return sum(ZN(a)*ZN(b)/sqrt(sum((XX(g,a,k)-XX(g,b,k))**2 for k in range(3))) for a in range(4) for b in range(a))
@table(2,83,83)
def ov(g: Nat, p: Nat, q: Nat) -> Real:
    return (qm_overlap(ba(g,p,0),ba(g,p,0+1),0,ba(g,q,0),ba(g,q,0+1),0)*qm_overlap(ba(g,p,0),ba(g,p,1+1),0,ba(g,q,0),ba(g,q,1+1),0)*qm_overlap(ba(g,p,0),ba(g,p,2+1),0,ba(g,q,0),ba(g,q,2+1),0))
@table(2,83,83)
def ee(g: Nat, p: Nat, q: Nat) -> Real:
    return ba(g,p,0)+ba(g,q,0)
@table(2,83,83)
def kk(g: Nat, p: Nat, q: Nat) -> Real:
    return (qm_product(ba(g,p,0),ba(g,p,0+1),0,ba(g,q,0),ba(g,q,0+1),0,0)*qm_product(ba(g,p,0),ba(g,p,1+1),0,ba(g,q,0),ba(g,q,1+1),0,0)*qm_product(ba(g,p,0),ba(g,p,2+1),0,ba(g,q,0),ba(g,q,2+1),0,0))
@table(2,83,83,3)
def pc(g: Nat, p: Nat, q: Nat, k: Nat) -> Real:
    return (ba(g,p,0)*ba(g,p,k+1)+ba(g,q,0)*ba(g,q,k+1))/ee(g,p,q)
def ki(g: Nat, p: Nat, q: Nat) -> Real:
    return qm_slopes(ba(g,p,0),ba(g,p,0+1),0,ba(g,q,0),ba(g,q,0+1),0)*qm_overlap(ba(g,p,0),ba(g,p,1+1),0,ba(g,q,0),ba(g,q,1+1),0)*qm_overlap(ba(g,p,0),ba(g,p,2+1),0,ba(g,q,0),ba(g,q,2+1),0)+qm_overlap(ba(g,p,0),ba(g,p,0+1),0,ba(g,q,0),ba(g,q,0+1),0)*qm_slopes(ba(g,p,0),ba(g,p,1+1),0,ba(g,q,0),ba(g,q,1+1),0)*qm_overlap(ba(g,p,0),ba(g,p,2+1),0,ba(g,q,0),ba(g,q,2+1),0)+qm_overlap(ba(g,p,0),ba(g,p,0+1),0,ba(g,q,0),ba(g,q,0+1),0)*qm_overlap(ba(g,p,0),ba(g,p,1+1),0,ba(g,q,0),ba(g,q,1+1),0)*qm_slopes(ba(g,p,0),ba(g,p,2+1),0,ba(g,q,0),ba(g,q,2+1),0)
def att(g: Nat, p: Nat, q: Nat, a: Nat) -> Real:
    return 2*pi/ee(g,p,q)*kk(g,p,q)*boys(0,ee(g,p,q)*((pc(g,p,q,0)-XX(g,a,0))**2+(pc(g,p,q,1)-XX(g,a,1))**2+(pc(g,p,q,2)-XX(g,a,2))**2))
def eri(g: Nat, p: Nat, q: Nat, r: Nat, s: Nat) -> Real:
    return 2*pi**2*sqrt(pi/(ee(g,p,q)+ee(g,r,s)))/(ee(g,p,q)*ee(g,r,s))*kk(g,p,q)*kk(g,r,s)*boys(0,ee(g,p,q)*ee(g,r,s)/(ee(g,p,q)+ee(g,r,s))*((pc(g,p,q,0)-pc(g,r,s,0))**2+(pc(g,p,q,1)-pc(g,r,s,1))**2+(pc(g,p,q,2)-pc(g,r,s,2))**2))
@table(2,83,83,83,83)
def et(g: Nat, p: Nat, q: Nat, r: Nat, s: Nat) -> Real:
    return eri(g,p,q,r,s) if q<=p and s<=r else 0
@table(2,2,8,8)
def gW(g: Nat, s: Nat, i: Nat, j: Nat) -> Real:
    return sum(co(g,s,j,p)*sum(ov(g,p,q)*co(g,s,i,q) for q in range(83)) for p in range(83))-sum(gW(g,s,k,j)*gW(g,s,k,i)/gW(g,s,k,k) for k in range(i))
@table(2,2,8,83)
def gU(g: Nat, s: Nat, i: Nat, p: Nat) -> Real:
    return (co(g,s,i,p)-sum(gW(g,s,k,i)/sqrt(gW(g,s,k,k))*gU(g,s,k,p) for k in range(i)))/sqrt(gW(g,s,i,i))
@table(2,2,83,83)
def dm(g: Nat, s: Nat, p: Nat, q: Nat) -> Real:
    return sum(gU(g,s,i,p)*gU(g,s,i,q) for i in range(8-s))
def upp(g: Nat) -> Real:
    return NR(g)+sum((dm(g,0,p,q)+dm(g,1,p,q))*(ki(g,p,q)/2-sum(ZN(a)*att(g,p,q,a) for a in range(4))) for p in range(83) for q in range(83))+sum(((dm(g,0,p,q)+dm(g,1,p,q))*(dm(g,0,r,s)+dm(g,1,r,s))-dm(g,0,p,s)*dm(g,0,q,r)-dm(g,1,p,s)*dm(g,1,q,r))*et(g,max(p,q),min(p,q),max(r,s),min(r,s)) for p in range(83) for q in range(83) for r in range(83) for s in range(83))/2
assert all(0<ba(g,p,0) for g in range(2) for p in range(83))
assert all(0<gW(g,s,i,i) for g in range(2) for s in range(2) for i in range(8-s))

def par(g: Nat, i: Nat, j: Nat) -> Real: ...
def cen(g: Nat, i: Nat, j: Nat) -> Real: ...
def sh(i: Nat) -> Nat: ...
def wd(g: Nat) -> Real: ...
def lev(g: Nat) -> Real: ...
def ZZ(i: Nat) -> Real:
    return 7 if i==6 else 1 if i==4 else 3 if i==3 else 4 if i==2 else 0
@table(2,7,3)
def CC(g: Nat, i: Nat, j: Nat) -> Real:
    return XX(g,1,j) if i==6 else XX(g,3,j) if i==4 else XX(g,0,j) if i==3 else XX(g,2,j) if i==2 else cen(g,i,j)
@table(2,7)
def mu(g: Nat, i: Nat) -> Real:
    return 1/sqrt(wd(g)+par(g,i,4))
@table(2,7)
def LL(g: Nat, i: Nat) -> Real:
    return (par(g,i,0)/(real(sh(i))+1))**2/2
hpi = pi/2
def SS(t: Real) -> Real:
    return 0 if t<=0 else 1 if hpi<=t else sin(t)**2
def dis(g: Nat, i: Nat, x: Real, y: Real, z: Real) -> Real:
    return sqrt((x-CC(g,i,0))**2+(y-CC(g,i,1))**2+(z-CC(g,i,2))**2)
def er(k: Real, a: Real, b: Real) -> Real:
    return 0 if b<=0 else 0 if hpi<=a else k**2/2
def dv(n: Real, l: Real, h: Real) -> Real:
    return n/h if l<=0 else min(n/h,n/l)
def ml(a: Real, b: Real, t: Real) -> Real:
    return min(a*t,b*t)
def tm(g: Nat, i: Nat, l: Real, h: Real, a: Real, b: Real) -> Real:
    return dv(a*par(g,i,0)-ZZ(i),l,h)-b*LL(g,i)+par(g,i,3)*(erf(mu(g,i)*h)/h) if l<=1 else dv(ml(a,b,par(g,i,0)-LL(g,i)*h)-ZZ(i)+par(g,i,3)*erf(mu(g,i)*l),l,h)
def cell(m: Nat, g: Nat, x: Real, y: Real, z: Real, r: Real, a: Real, b: Real, c: Real) -> Nat:
    i = m-1
    d = dis(g,i,x,y,z)
    l = d-r
    h = d+r
    s = par(g,i,1)*(l-par(g,i,2))
    t = par(g,i,1)*(h-par(g,i,2))
    u = SS(s)
    v = SS(t)
    return (0 if lev(g)<=c else 1) if m==0 else 1 if l<=0 and a*(1-v)*par(g,i,0)-ZZ(i)<0 else cell(m-1,g,x,y,z,r,a*u,b*v,c+tm(g,i,l,h,a*(1-v),b*(1-u))-b*er(par(g,i,1),s,t))
def tree(n: Nat, g: Nat, x: Real, y: Real, z: Real, h: Real) -> Nat:
    return 0 if cell(7,g,x+h/2,y+h/2,z+h/2,0.86603*h,1,1,0)==0 else 1 if n==0 else sum(tree(n-1,g,x+i*(h/2),y+j*(h/2),z+k*(h/2),h/2) for i in range(2) for j in range(2) for k in range(2))
def sof(m: Real, r: Real) -> Real:
    return 2*m/sqrt(pi)*boys(0,m**2*r)
def ww(g: Nat, i: Nat) -> Real:
    return real(sh(i))*(3*par(g,i,0)**2/8)
def JJ(g: Nat) -> Real:
    return sum(par(g,a,3)*sof(1/sqrt(par(g,a,4)+par(g,b,4)),(CC(g,a,0)-CC(g,b,0))**2+(CC(g,a,1)-CC(g,b,1))**2+(CC(g,a,2)-CC(g,b,2))**2)*par(g,b,3) for a in range(7) for b in range(7))
def low(g: Nat) -> Real:
    return 15*lev(g)-2*sum(ww(g,i) for i in range(7))+(NR(g)-15*(1/sqrt(2*pi*wd(g)))-JJ(g)/2)
assert all(0<par(g,i,0) and 0<par(g,i,1) and 0<par(g,i,3) and 0<par(g,i,4) and sh(i)<2 and hpi<=par(g,i,1)*(50-par(g,i,2)) and all(abs(CC(g,i,j))<=10 for j in range(3)) for g in range(2) for i in range(7))
assert all(0<wd(g) and lev(g)<=-0.3 for g in range(2))
assert all(tree(22,g,-60+real(i),-60+real(j),-60+real(k),1)==0 for g in range(2) for k in range(120) for i in range(120) for j in range(120))

assert -30.11521<low(0)-upp(1)
assert upp(0)-low(1)<31.69524
```

The certificate's arrays, by value or by size: par: 2 × 7 × 5; cen: 2 × 7 × 3; sh = [0, 0, 1, 1, 0, 1, 1]; wd = [0.3637200799240052, 0.3402539980145041]; lev = [-0.6161076253298514, -0.6161217193140798]; ba: 2 × 83 × 4; co: 2 × 2 × 8 × 83.

## Proof

Comments that start with `-->` or `/->` are Lean's own output: what is new in the first goal and its hypotheses before the next tactic, apart from very long entries. In them, … is a subterm that hasn't changed since that goal or hypothesis was last shown.

```lean
-- Left out here: 1281 repetitive declarations (Config, unit, unitOf, …, Facts).
section
section
open QM Numerics Finset
noncomputable def nuc (g:ℕ) := nucleiOf 4 ZN (XX g)
noncomputable def bas (g p:ℕ) := gto (ba g p 0) !₂[ba g p 1,ba g p 2,ba g p 3] (fun _=>0)
theorem upper (F:Up.Facts) (g:ℕ) (hg:g<2) : (molecule 15 8 (nuc g)).groundEnergy ≤ upp g := by
  have P := F.1 g hg
  --> P : ∀ p < 83, 0 < ba g p 0
  have T : ∀p<83, Trial (bas g p) := fun p hp => by
    --> p : ℕ;  hp : p < 83  ⊢ Trial (bas g p)
    have := P p hp
    --> this : 0 < ba g p 0
    unfold bas; /-> ⊢ Trial (gto (ba g p 0) !₂[ba g p 1, ba g p 2, ba g p 3] fun x => 0) -/ fun_prop (disch := assumption)
  have A (p hp q hq) := add_pos (P p hp) (P q hq)
  --> A : ∀ p < 83, ∀ q < 83, 0 < ba g p 0 + ba g q 0
  have O (s) (hs:s<2) : Orbitals (8-s) (combine 83 (bas g) (gU g s)) :=
    orbitals_of_gramSchmidt T (ov g) (co g s) (gW g s)
      (fun p hp q hq => by unfold bas; rw [gto_overlap (A p hp q hq),Fin.prod_univ_three]; rfl)
      (fun j _ i _ => by rw [gW]; try simp only [←Finset.sum_attach (range i) (fun k=>gW g s k j*gW g s k i/gW g s k k)])
      (fun i p => by rw [gU]) (F.2.1 g hg s hs)
  have a := O 0 (by omega)
  --> a : Orbitals (8 - 0) (combine 83 (bas g) (gU g 0))
  have b := O 1 (by omega)
  --> b : Orbitals (8 - 1) (combine 83 (bas g) (gU g 1))
  obtain ⟨t,p,n⟩ := occupy_spec (N:=15) a b rfl
  --> t : Trial (occupy 15 (8 - 0) (combine 83 (bas g) (gU g 0)) (combine 83 (bas g) (gU g 1)))
  --> p : Pauli (8 - 0) (occupy 15 (8 - 0) (combine 83 (bas g) (gU g 0)) (combine 83 (bas g) (gU g 1)))
  --> n : ∫ (x : Config 15), occupy 15 (8 - 0) (combine 83 (bas g) (gU g 0)) (combine 83 (bas g) (gU g 1)) x ^ 2 = 1
  refine (regular_molecule _ _ _).groundEnergy_le ((smoothable_pauli 8).admits t p) (by rw [n]; simp) (le_of_eq ?_)
  --> ⊢ (molecule 15 8 (nuc g)).energy (occupy 15 (8 - 0) (combine 83 (bas g) (gU g 0)) (combine 83 (bas g) (gU g 1))) = upp g * ∫ (x : Config 15), occupy 15 (8 - 0) (combine 83 (bas g) (gU g 0)) (combine 83 (bas g) (gU g 1)) x ^ 2
  rw [n,mul_one,←form_self]
  --> ⊢ form (molecule 15 8 (nuc g)) … (occupy 15 (8 - 0) (combine 83 (bas g) (gU g 0)) (combine 83 (bas g) (gU g 1))) = upp g
  refine ((elements_molecule 15 8 (nuc g)).density T (P:=dm g 0) (Q:=dm g 1) a b rfl (fun _ _=>rfl) (fun _ _=>rfl)).trans ?_
  have S {f h:ℕ→ℝ} (e:∀p<83,f p=h p) : ∑p∈range 83,f p=∑p∈range 83,h p := sum_congr rfl fun p hp=>e p (mem_range.1 hp)
  unfold upp
  refine congrArg₂ _ (congrArg₂ _ nuclearRepulsion_nucleiOf (S fun p hp=>S fun q hq=>congrArg _ ?_)) (congrArg (·/(2:ℝ)) (S fun p hp=>S fun q hq=>S fun r hr=>S fun s hs=>congrArg _ ?_))
  --> p : ℕ;  hp : p < 83;  q : ℕ;  hq : q < 83
  --> ⊢ form₁ (fun y => -(List.map (fun n => n.1 / ‖y - n.2‖) (nuc g)).sum) (bas g p) (bas g q) = ki g p q / 2 - ∑ a ∈ range 4, ZN a * att g p q a
  · have t1 := T p hp
    --> t1 : Trial (bas g p)
    have t2 := T q hq
    --> t2 : Trial (bas g q)
    have e (a) : att g p q a = ∫x:Space,1/‖x-!₂[XX g a 0,XX g a 1,XX g a 2]‖*(bas g p x*bas g q x) := by
      unfold bas; rw [gto_coulomb (A p hp q hq)]
      --> ⊢ att g p q a = 2 * Real.pi / (ba g p 0 + ba g q 0) * hermiteSum (ba g p 0) !₂[ba g p 1, ba g p 2, ba g p 3] (fun x => 0) (ba g q 0) !₂[ba g q 1, ba g q 2, ba g q 3] (fun x => 0) fun t => hermiteCoulomb 0 (ba g p 0 + ba g q 0) t (productCentre (ba g p 0) !₂[ba g p 1, ba g p 2, ba g p 3] (ba g q 0) !₂[ba g q 1, ba g q 2, ba g q 3] - !₂[XX g a 0, XX g a 1, XX g a 2])
      simp [hermiteSum,hermiteCoulomb_zero,productCentre,att,ee,kk,pc,mul_assoc]
    have k : ki g p q = ∑k,∫x,pd (unit k) (bas g p) x*pd (unit k) (bas g q) x := by
      simp only [bas,gto_slopes (A p hp q hq),Fin.sum_univ_three,Fin.prod_univ_three]; rfl
    simp only [nuc,sum_nucleiOf,e,k,←integral_const_mul]
    --> ⊢ form₁ (fun y => -∑ x ∈ range 4, ZN x / ‖y - !₂[XX g x 0, XX g x 1, XX g x 2]‖) (bas g p) (bas g q) = (∑ k, ∫ (x : Space), pd (unit k) (bas g p) x * pd (unit k) (bas g q) x) / 2 - ∑ x ∈ range 4, ∫ (a : Space), ZN x * (1 / ‖a - !₂[XX g x 0, XX g x 1, XX g x 2]‖ * (bas g p a * bas g q a))
    rw [form₁_eq (by fun_prop) t1 t2,←integral_finsetSum (range 4) (by intros; fun_prop),sub_eq_add_neg,←integral_neg]
    --> ⊢ ∑ k, (∫ (x : Space), …) / 2 + ∫ (x : Space), (-∑ x_1 ∈ range 4, ZN x_1 / ‖x - !₂[XX g x_1 0, XX g x_1 1, XX g x_1 2]‖) * (bas g p x * bas g q x) = (∑ k, ∫ (x : Space), pd (unit k) (bas g p) x * pd (unit k) (bas g q) x) / 2 + ∫ (a : Space), -∑ i ∈ range 4, ZN i * (1 / ‖a - !₂[XX g i 0, XX g i 1, XX g i 2]‖ * (bas g p a * bas g q a))
    simp only [sum_div,neg_mul,sum_mul,←mul_assoc,mul_one_div]
  --> p : ℕ;  hp : p < 83;  q : ℕ;  hq : q < 83;  r : ℕ;  hr : r < 83;  s : ℕ;  hs : s < 83
  --> ⊢ ∫ (y : Space) (z : Space), (bas g p * bas g q) y * (bas g r * bas g s) z / ‖y - z‖ = et g (max p q) (min p q) (max r s) (min r s)
  · have M (p q) : bas g p*bas g q=bas g (max p q)*bas g (min p q) := by
      rcases le_total p q with h|h <;> simp [h,mul_comm]
    rw [M p q,M r s,et,if_pos ⟨min_le_max,min_le_max⟩]
    --> ⊢ ∫ (y : Space) (z : Space), (bas g (max p q) * bas g (min p q)) y * (bas g (max r s) * bas g (min r s)) z / ‖y - z‖ = eri g (max p q) (min p q) (max r s) (min r s)
    simp only [Pi.mul_apply,bas]
    rw [gto_repulsion (A (max p q) (by omega) (min p q) (by omega)) (A (max r s) (by omega) (min r s) (by omega))]
    simp [hermiteSum,hermiteCoulomb_zero,productCentre,eri,ee,kk,pc,mul_assoc]
end
end

-- Module Lo
def Lo.Facts : Prop :=
  (∀ «g» : ℕ, «g» < (2 : ℕ) → (∀ «i» : ℕ, «i» < (7 : ℕ) → (((0 : ℝ) < (Numerics.«par» «g» «i» (0 : ℕ))) ∧ (((0 : ℝ) < (Numerics.«par» «g» «i» (1 : ℕ))) ∧ (((0 : ℝ) < (Numerics.«par» «g» «i» (3 : ℕ))) ∧ (((0 : ℝ) < (Numerics.«par» «g» «i» (4 : ℕ))) ∧ (((Numerics.«sh» «i») < (2 : ℕ)) ∧ ((Numerics.«hpi» ≤ ((Numerics.«par» «g» «i» (1 : ℕ)) * ((50 : ℝ) - (Numerics.«par» «g» «i» (2 : ℕ))))) ∧ (∀ «j» : ℕ, «j» < (3 : ℕ) → ((|(Numerics.«CC» «g» «i» «j»)|) ≤ (10 : ℝ))))))))))) ∧
  (∀ «g» : ℕ, «g» < (2 : ℕ) → (((0 : ℝ) < (Numerics.«wd» «g»)) ∧ ((Numerics.«lev» «g») ≤ (-(0.3 : ℝ))))) ∧
  (∀ «g» : ℕ, «g» < (2 : ℕ) → (∀ «k» : ℕ, «k» < (120 : ℕ) → (∀ «i» : ℕ, «i» < (120 : ℕ) → (∀ «j» : ℕ, «j» < (120 : ℕ) → ((Numerics.«tree» (22 : ℕ) «g» ((-(60 : ℝ)) + ((Nat.cast «i» : ℝ))) ((-(60 : ℝ)) + ((Nat.cast «j» : ℝ))) ((-(60 : ℝ)) + ((Nat.cast «k» : ℝ))) (1 : ℝ)) = (0 : ℕ)))))) ∧
  True
section
noncomputable section
open QM Numerics Finset
def cl (t:ℝ) := min hpi (max 0 t)
lemma hp0 : 0<hpi := by unfold hpi; /-> ⊢ 0 < Real.pi / 2 -/ positivity
lemma cl0 (t) : 0≤cl t := le_min hp0.le (le_max_left _ _)
lemma cl1 (t) : cl t≤hpi := min_le_left _ _
lemma cla {t} (h:t≤0) : cl t=0 := by simp [cl,h,hp0.le]
lemma clb {t} (h:hpi≤t) : cl t=hpi := by simp [cl,h]
lemma Se (t) : SS t=Real.sin (cl t)^2 := by
  unfold SS; split_ifs with a b
  --> a : t ≤ 0  ⊢ 0 = Real.sin (cl t) ^ 2
  · simp [cla a]
  --> a : ¬t ≤ 0;  b : hpi ≤ t  ⊢ 1 = Real.sin (cl t) ^ 2
  · simp [clb b,hpi]
  --> a : ¬t ≤ 0;  b : ¬hpi ≤ t  ⊢ Real.sin t ^ 2 = Real.sin (cl t) ^ 2
  · rw [cl,max_eq_right (by linarith),min_eq_right (by linarith)]
lemma S0 (t) : 0≤SS t := by rw [Se]; /-> ⊢ 0 ≤ Real.sin (cl t) ^ 2 -/ positivity
lemma S1 (t) : 0≤1-SS t := by rw [Se]; /-> ⊢ 0 ≤ 1 - Real.sin (cl t) ^ 2 -/ linarith [Real.sin_sq_le_one (cl t)]
lemma Sm {s t} (h:s≤t) : SS s≤SS t := by
  have := cl0 s
  --> this : 0 ≤ cl s
  have : cl s≤Real.pi/2 := cl1 s
  rw [Se,Se]
  --> ⊢ Real.sin (cl s) ^ 2 ≤ Real.sin (cl t) ^ 2
  exact pow_le_pow_left₀ (Real.sin_nonneg_of_nonneg_of_le_pi (cl0 s) (by linarith)) (Real.sin_le_sin_of_le_of_le_pi_div_two (by linarith) (cl1 t) (by unfold cl; gcongr)) 2
lemma grd (c x:Space) (k a:ℝ) (hk:0<k) : gradSq (fun y=>cl (k*(‖y-c‖-a))) x/2 ≤ er k (k*(‖x-c‖-a)) (k*(‖x-c‖-a)) := by
  set f := fun y:Space=>cl (k*(‖y-c‖-a))
  --> ⊢ gradSq f x / 2 ≤ er k (k * (‖x - c‖ - a)) (k * (‖x - c‖ - a))
  unfold er; split_ifs with h j
  --> h : k * (‖x - c‖ - a) ≤ 0  ⊢ gradSq f x / 2 ≤ 0
  · have : IsLocalMin f x := .of_forall fun y=>(cla h).le.trans (cl0 _)
    simp [gradSq,pd,this.fderiv_eq_zero]
  --> h : ¬k * (‖x - c‖ - a) ≤ 0;  j : hpi ≤ k * (‖x - c‖ - a)  ⊢ gradSq f x / 2 ≤ 0
  · have : IsLocalMax f x := .of_forall fun y=>(cl1 _).trans (clb j).ge
    simp [gradSq,pd,this.fderiv_eq_zero]
  --> h : ¬k * (‖x - c‖ - a) ≤ 0;  j : ¬hpi ≤ k * (‖x - c‖ - a)  ⊢ gradSq f x / 2 ≤ k ^ 2 / 2
  have l : LipschitzWith ⟨k,hk.le⟩ fun y:Space=>k*(‖y-c‖-a) := .of_dist_le_mul fun y z=>by
    --> y z : Space  ⊢ dist (k * (‖y - c‖ - a)) (k * (‖z - c‖ - a)) ≤ ↑⟨k, ⋯⟩ * dist y z
    change |_-_|≤k*dist y z
    --> ⊢ |k * (‖y - c‖ - a) - k * (‖z - c‖ - a)| ≤ k * dist y z
    rw [←mul_sub,abs_mul,abs_of_pos hk,dist_eq_norm]
    --> ⊢ k * |‖y - c‖ - a - (‖z - c‖ - a)| ≤ k * ‖y - z‖
    gcongr
    --> ⊢ |‖y - c‖ - a - (‖z - c‖ - a)| ≤ ‖y - z‖
    simpa using abs_norm_sub_norm_le (y-c) (z-c)
  have b : ‖fderiv ℝ f x‖≤k := norm_fderiv_le_of_lipschitz ℝ ((l.const_max 0).const_min hpi)
  have e : gradSq f x=‖fderiv ℝ f x‖^2 := by
    rw [(EuclideanSpace.basisFun (Fin 3) ℝ).norm_dual]; /-> ⊢ gradSq f x = ∑ i, (fderiv ℝ f x) ((EuclideanSpace.basisFun (Fin 3) ℝ) i) ^ 2 -/ simp [gradSq,pd,unit]
  rw [e]; /-> ⊢ ‖fderiv ℝ f x‖ ^ 2 / 2 ≤ k ^ 2 / 2 -/ gcongr
def Cn (g i:ℕ) : Space := !₂[CC g i 0,CC g i 1,CC g i 2]
def an (g i:ℕ) (x:Space) := par g i 1*(‖x-Cn g i‖-par g i 2)
def hy (g i:ℕ) (x:Space) := LL g i-par g i 0/‖x-Cn g i‖
def Er (g i:ℕ) (x:Space) := er (par g i 1) (an g i x) (an g i x)
def UU (g:ℕ) : ℕ→Space→ℝ
  | 0,_=>0
  | i+1,x=>Real.cos (cl (an g i x))^2*hy g i x+Real.sin (cl (an g i x))^2*UU g i x+Er g i x
lemma wE (g i) : Slow (Er g i) := by
  refine ⟨?_,par g i 1^2/2,0,fun x=>?_⟩
  --> ⊢ Measurable (Er g i)
  · unfold Er er an
    --> ⊢ Measurable fun x => if par g i 1 * (‖x - Cn g i‖ - par g i 2) ≤ 0 then 0 else if hpi ≤ par g i 1 * (‖x - Cn g i‖ - par g i 2) then 0 else par g i 1 ^ 2 / 2
    exact .ite (measurableSet_le (by fun_prop) (by fun_prop)) measurable_const (.ite (measurableSet_le (by fun_prop) (by fun_prop)) measurable_const measurable_const)
  --> x : Space  ⊢ |Er g i x| ≤ par g i 1 ^ 2 / 2 * (1 + ‖x‖) ^ 0
  · unfold Er er; /-> ⊢ |if an g i x ≤ 0 then 0 else if hpi ≤ an g i x then 0 else par g i 1 ^ 2 / 2| ≤ par g i 1 ^ 2 / 2 * (1 + ‖x‖) ^ 0 -/ split_ifs <;> simp [abs_div] <;> positivity
lemma wU (g i) : Weight (UU g i) := by
  induction i with
  --> ⊢ Weight (UU g 0)
  | zero => show Weight fun _=>0; /-> ⊢ Weight fun x => 0 -/ fun_prop
  | succ i h =>
    --> h : Weight (UU g i)  ⊢ Weight (UU g (i + 1))
    have : Weight (Er g i) := (wE g i).weight
    show Weight fun x=>UU g (i+1) x
    simp only [UU,cl,an,hy]; /-> ⊢ Weight fun x => Real.cos (min hpi (max 0 (par g i 1 * (‖x - Cn g i‖ - par g i 2)))) ^ 2 * (LL g i - par g i 0 / ‖x - Cn g i‖) + Real.sin (min hpi (max 0 (par g i 1 * (‖x - Cn g i‖ - par g i 2)))) ^ 2 * UU g i x + Er g i x -/ fun_prop
lemma step {t u A B E:Space→ℝ} (ht:Tempered t) (hu:Trial u) (hA:Weight A) (hB:Weight B) (hE:Weight E) (h:∀x,gradSq t x/2≤E x) :
    form₁ A (fun x=>Real.cos (t x)*u x) (fun x=>Real.cos (t x)*u x)+form₁ B (fun x=>Real.sin (t x)*u x) (fun x=>Real.sin (t x)*u x) ≤ form₁ (fun x=>Real.cos (t x)^2*A x+Real.sin (t x)^2*B x+E x) u u := by
  unfold form₁
  rw [←integral_add (by fun_prop) (by fun_prop)]
  refine integral_mono_ae (by fun_prop) (by fun_prop) ?_
  filter_upwards [ht.ae_differentiableAt,hu.ae_differentiableAt] with x a b
  --> x : Space;  a : DifferentiableAt ℝ t x;  b : DifferentiableAt ℝ u x
  --> ⊢ ∑ k, pd (unit k) (fun x => Real.cos (t x) * u x) x * pd (unit k) (fun x => Real.cos (t x) * u x) x / 2 + A x * (Real.cos (t x) * u x * (Real.cos (t x) * u x)) + (∑ k, pd (unit k) (fun x => Real.sin (t x) * u x) x * pd (unit k) (fun x => Real.sin (t x) * u x) x / 2 + B x * (Real.sin (t x) * u x * (Real.sin (t x) * u x))) ≤ ∑ k, pd (unit k) u x * pd (unit k) u x / 2 + (… + E x) * (u x * u x)
  have := mul_le_mul_of_nonneg_right (h x) (sq_nonneg (u x))
  --> this : gradSq t x / 2 * u x ^ 2 ≤ E x * u x ^ 2
  simp only [pd_mul a.cos b,pd_mul a.sin b,pd_comp (Real.hasDerivAt_cos _) a,pd_comp (Real.hasDerivAt_sin _) a]
  --> ⊢ ∑ x_1, (-Real.sin (t x) * pd (unit x_1) t x * u x + Real.cos (t x) * pd (unit x_1) u x) * (-Real.sin (t x) * pd (unit x_1) t x * u x + Real.cos (t x) * pd (unit x_1) u x) / 2 + … + (∑ x_1, (Real.cos (t x) * pd (unit x_1) t x * u x + Real.sin (t x) * pd (unit x_1) u x) * (Real.cos (t x) * pd (unit x_1) t x * u x + Real.sin (t x) * pd (unit x_1) u x) / 2 + …) ≤ …
  have e := congrArg (·*((gradSq t x*u x^2+gradSq u x)/2)) (Real.sin_sq_add_cos_sq (t x))
  --> e : (Real.sin (t x) ^ 2 + Real.cos (t x) ^ 2) * ((gradSq t x * u x ^ 2 + gradSq u x) / 2) = 1 * ((gradSq t x * u x ^ 2 + gradSq u x) / 2)
  simp only [gradSq,Fin.sum_univ_three] at *
  --> h : ∀ (x : Space), (pd (unit 0) t x ^ 2 + pd (unit 1) t x ^ 2 + pd (unit 2) t x ^ 2) / 2 ≤ E x
  --> this : (pd (unit 0) t x ^ 2 + pd (unit 1) t x ^ 2 + pd (unit 2) t x ^ 2) / 2 * u x ^ 2 ≤ E x * u x ^ 2
  --> e : … * (((pd (unit 0) t x ^ 2 + pd (unit 1) t x ^ 2 + pd (unit 2) t x ^ 2) * u x ^ 2 + (pd (unit 0) u x ^ 2 + pd (unit 1) u x ^ 2 + pd (unit 2) u x ^ 2)) / 2) = 1 * (((pd (unit 0) t x ^ 2 + pd (unit 1) t x ^ 2 + pd (unit 2) t x ^ 2) * u x ^ 2 + (pd (unit 0) u x ^ 2 + pd (unit 1) u x ^ 2 + pd (unit 2) u x ^ 2)) / 2)
  --> ⊢ (long)
  linarith
lemma hyd (g i) (hz:0<par g i 0) (hn:sh i<2) : ∃f:Space→ℝ,Trial f ∧ ∫x,f x^2=1 ∧ ∀u,Trial u→0≤form₁ (hy g i) u u+ww g i*(∫x,f x*u x)^2 := by
  have m : (0,0,0)∈hydrogenShells 1 := by simp [hydrogenShells]
  have t := trial_hydrogenState hz m
  --> t : Trial (hydrogenState (par g i 0) (0, 0, 0))
  have t' : Trial fun x=>hydrogenState (par g i 0) (0,0,0) (x-Cn g i) := t.comp (by fun_prop)
  have w : Weight (hy g i) := by unfold hy; /-> ⊢ Weight fun x => LL g i - par g i 0 / ‖x - Cn g i‖ -/ fun_prop
  refine ⟨_,t',?_,fun u hu=>?_⟩
  --> ⊢ ∫ (x : Space), hydrogenState (par g i 0) (0, 0, 0) (x - Cn g i) ^ 2 = 1
  · rw [integral_sub_right_eq_self (fun x=>hydrogenState (par g i 0) (0,0,0) x^2)]
    --> ⊢ ∫ (x : Space), hydrogenState (par g i 0) (0, 0, 0) x ^ 2 ∂volume = 1
    simpa [sq] using hydrogenState_orthonormal hz m m
  --> u : Space → ℝ;  hu : Trial u
  --> ⊢ 0 ≤ form₁ (hy g i) u u + ww g i * (∫ (x : Space), hydrogenState (par g i 0) (0, 0, 0) (x - Cn g i) * u x) ^ 2
  have k (u) (hu:Test u) : 0≤form₁ (hy g i) u u+ww g i*(∫x,hydrogenState (par g i 0) (0,0,0) (x-Cn g i)*u x)^2 := by
    have h := hydrogen_shells hz (Cn g i) (sh i) hu
    --> h : (bohrLevel (par g i 0) (sh i) * ∫ (x : Space), u x ^ 2) - ∑ q ∈ hydrogenShells (sh i), (bohrLevel (par g i 0) (sh i) - bohrLevel (par g i 0) (q.2.2 + q.1)) * (∫ (x : Space), hydrogenState (par g i 0) q (x - Cn g i) * u x) ^ 2 ≤ form₁ (fun x => -par g i 0 / ‖x - Cn g i‖) u u
    have e : form₁ (hy g i) u u=form₁ (fun x=> -par g i 0/‖x-Cn g i‖) u u+LL g i*∫x,u x^2 := by
      rw [form₁_self w hu.trial,form₁_self (by fun_prop) hu.trial,add_assoc,←integral_const_mul,←integral_add (by fun_prop) (by fun_prop)]
      --> ⊢ (∫ (x : Space), gradSq u x) / 2 + ∫ (x : Space), hy g i x * u x ^ 2 = (∫ (x : Space), gradSq u x) / 2 + ∫ (a : Space), -par g i 0 / ‖a - Cn g i‖ * u a ^ 2 + LL g i * u a ^ 2
      congr 2; ext x; unfold hy; /-> x : Space  ⊢ (LL g i - par g i 0 / ‖x - Cn g i‖) * u x ^ 2 = -par g i 0 / ‖x - Cn g i‖ * u x ^ 2 + LL g i * u x ^ 2 -/ ring
    rw [e]; rw [sum_hydrogenShells] at h
    --> h : … - ∑ l ∈ range (sh i), ∑ k ∈ range (2 * l + 1), ∑ j ∈ range (sh i - l), (bohrLevel (par g i 0) (sh i) - bohrLevel (par g i 0) ((l, ↑k - ↑l, j).2.2 + (l, ↑k - ↑l, j).1)) * (∫ (x : Space), hydrogenState (par g i 0) (l, ↑k - ↑l, j) (x - Cn g i) * u x) ^ 2 ≤ …
    --> ⊢ 0 ≤ (form₁ (fun x => -par g i 0 / ‖x - Cn g i‖) u u + LL g i * ∫ (x : Space), u x ^ 2) + …
    unfold ww LL
    --> ⊢ 0 ≤ (… + (par g i 0 / (↑(sh i) + 1)) ^ 2 / 2 * ∫ (x : Space), u x ^ 2) + ↑(sh i) * (3 * par g i 0 ^ 2 / 8) * …
    obtain a|a : sh i=0∨sh i=1 := by omega
    all_goals (rw [a] at h ⊢; norm_num [bohrLevel] at h ⊢; linarith)
  obtain ⟨F,A⟩ := hu.exists_approximates
  --> F : ℕ → Space → ℝ;  A : Approximates F u
  exact ge_of_tendsto' ((A.tendsto_form₁ A w).add (((A.value.integral_mul t'.rapid.weight).pow 2).const_mul (ww g i))) fun n=>k _ (A.test n)
lemma rank (g m) (H:∀i < m,0<par g i 0∧0<par g i 1∧sh i<2) : ∃f:ℕ→Space→ℝ,(∀i < m,Trial (f i)∧∫x,f i x^2≤1)∧∀u,Trial u→0≤form₁ (UU g m) u u+∑i∈range m,ww g i*(∫x,f i x*u x)^2 := by
  induction m with
  | zero =>
    --> H : ∀ i < 0, 0 < par g i 0 ∧ 0 < par g i 1 ∧ sh i < 2
    --> ⊢ ∃ f, (∀ i < 0, …) ∧ ∀ (u : Space → ℝ), Trial u → 0 ≤ form₁ (UU g 0) u u + ∑ i ∈ range 0, …
    refine ⟨0,by simp,fun u _=>?_⟩
    --> u : Space → ℝ;  x✝ : Trial u
    --> ⊢ 0 ≤ form₁ (UU g 0) u u + ∑ i ∈ range 0, ww g i * (∫ (x : Space), 0 i x * u x) ^ 2
    simp [form₁,UU,←sq]; /-> ⊢ 0 ≤ ∫ (x : Space), ∑ x_1, pd (unit x_1) u x ^ 2 / 2 -/ positivity
  | succ m ih =>
    --> ih : (∀ i < m, 0 < par g i 0 ∧ 0 < par g i 1 ∧ sh i < 2) → ∃ f, (∀ i < m, Trial (f i) ∧ ∫ (x : Space), f i x ^ 2 ≤ 1) ∧ ∀ (u : Space → ℝ), Trial u → 0 ≤ form₁ (UU g m) u u + ∑ i ∈ range m, ww g i * (∫ (x : Space), f i x * u x) ^ 2
    --> H : ∀ i < m + 1, 0 < par g i 0 ∧ 0 < par g i 1 ∧ sh i < 2
    --> ⊢ ∃ f, (∀ i < m + 1, …) ∧ ∀ (u : Space → ℝ), Trial u → 0 ≤ form₁ (UU g (m + 1)) u u + ∑ i ∈ range (m + 1), …
    obtain ⟨f,a,b⟩ := ih fun i h=>H i (by omega)
    --> f : ℕ → Space → ℝ;  a : ∀ i < m, Trial (f i) ∧ ∫ (x : Space), f i x ^ 2 ≤ 1
    --> b : ∀ (u : Space → ℝ), Trial u → 0 ≤ form₁ (UU g m) u u + ∑ i ∈ range m, ww g i * (∫ (x : Space), f i x * u x) ^ 2
    obtain ⟨z,k,n⟩ := H m (by omega)
    --> z : 0 < par g m 0;  k : 0 < par g m 1;  n : sh m < 2
    obtain ⟨p,c,d,e⟩ := hyd g m z n
    --> p : Space → ℝ;  c : Trial p;  d : ∫ (x : Space), p x ^ 2 = 1
    --> e : ∀ (u : Space → ℝ), Trial u → 0 ≤ form₁ (hy g m) u u + ww g m * (∫ (x : Space), p x * u x) ^ 2
    have T : Tempered fun x=>cl (an g m x) := by unfold cl an; /-> ⊢ Tempered fun x => min hpi (max 0 (par g m 1 * (‖x - Cn g m‖ - par g m 2))) -/ fun_prop
    have M {s p:Space→ℝ} (hs:Tempered s) (hp:Trial p) : Trial fun x=>s x*p x := by fun_prop
    have N {s p:Space→ℝ} (hs:Tempered s) (hp:Trial p) (h:∀x,s x^2≤1) : ∫x,(s x*p x)^2≤∫x,p x^2 :=
      integral_mono (by fun_prop) (by fun_prop) fun x=>by simp only [mul_pow]; /-> c : Trial p✝;  d : ∫ (x : Space), p✝ x ^ 2 = 1;  e : ∀ (u : Space → ℝ), Trial u → 0 ≤ form₁ (hy g m) u u + ww g m * (∫ (x : Space), p✝ x * u x) ^ 2;  s : Space → ℝ;  hs : Tempered s;  hp : Trial p;  h : ∀ (x : Space), s x ^ 2 ≤ 1;  x : Space  ⊢ s x ^ 2 * p x ^ 2 ≤ p x ^ 2 -/ exact mul_le_of_le_one_left (sq_nonneg _) (h x)
    refine ⟨fun i x=>if i=m then Real.cos (cl (an g m x))*p x else Real.sin (cl (an g m x))*f i x,fun i hi=>?_,fun u hu=>?_⟩
    --> i : ℕ;  hi : i < m + 1
    --> ⊢ Trial ((fun i x => if i = m then Real.cos (cl (an g m x)) * p x else Real.sin (cl (an g m x)) * f i x) i) ∧ ∫ (x : Space), (fun i x => if i = m then Real.cos (cl (an g m x)) * p x else Real.sin (cl (an g m x)) * f i x) i x ^ 2 ≤ 1
    · by_cases h:i=m <;> simp only [h,if_true,if_false]
      --> h : i = m
      --> ⊢ (Trial fun x => Real.cos (cl (an g m x)) * p x) ∧ ∫ (x : Space), (Real.cos (cl (an g m x)) * p x) ^ 2 ≤ 1
      · exact ⟨M T.cos c,(N T.cos c fun _=>Real.cos_sq_le_one _).trans d.le⟩
      --> h : ¬i = m
      --> ⊢ (Trial fun x => Real.sin (cl (an g m x)) * f i x) ∧ ∫ (x : Space), (Real.sin (cl (an g m x)) * f i x) ^ 2 ≤ 1
      · obtain ⟨c,d⟩ := a i (by omega)
        --> c : Trial (f i);  d : ∫ (x : Space), f i x ^ 2 ≤ 1
        exact ⟨M T.sin c,(N T.sin c fun _=>Real.sin_sq_le_one _).trans d⟩
    --> u : Space → ℝ;  hu : Trial u
    --> ⊢ 0 ≤ form₁ (UU g (m + 1)) u u + ∑ i ∈ range (m + 1), ww g i * (∫ (x : Space), (fun i x => if i = m then Real.cos (cl (an g m x)) * p x else Real.sin (cl (an g m x)) * f i x) i x * u x) ^ 2
    have s : _ ≤ form₁ (UU g (m+1)) u u := step (A:=hy g m) T hu (by unfold hy; fun_prop) (wU g m) (wE g m).weight fun x=>grd _ x _ _ k
    --> s : ((form₁ (hy g m) (fun x => Real.cos (cl (an g m x)) * u x) fun x => Real.cos (cl (an g m x)) * u x) + form₁ (UU g m) (fun x => Real.sin (cl (an g m x)) * u x) fun x => Real.sin (cl (an g m x)) * u x) ≤ form₁ (UU g (m + 1)) u u
    have b := b _ (M T.sin hu)
    --> b : 0 ≤ (form₁ (UU g m) (fun x => Real.sin (cl (an g m x)) * u x) fun x => Real.sin (cl (an g m x)) * u x) + ∑ i ∈ range m, ww g i * (∫ (x : Space), f i x * (Real.sin (cl (an g m x)) * u x)) ^ 2
    have e := e _ (M T.cos hu)
    --> e : 0 ≤ (form₁ (hy g m) (fun x => Real.cos (cl (an g m x)) * u x) fun x => Real.cos (cl (an g m x)) * u x) + ww g m * (∫ (x : Space), p x * (Real.cos (cl (an g m x)) * u x)) ^ 2
    have R (a b c:ℝ) : a*b*c=b*(a*c) := by ring
    rw [sum_range_succ,sum_congr rfl (g:=fun i=>ww g i*(∫x,f i x*(Real.sin (cl (an g m x))*u x))^2) fun i h=>by simp only [(mem_range.1 h).ne,if_false,R]]
    --> ⊢ 0 ≤ form₁ (UU g (m + 1)) u u + (∑ i ∈ range m, ww g i * (∫ (x : Space), f i x * (Real.sin (cl (an g m x)) * u x)) ^ 2 + ww g m * (∫ (x : Space), … m x * u x) ^ 2)
    simp only [if_true,R]
    --> ⊢ 0 ≤ form₁ (UU g (m + 1)) u u + (… + ww g m * (∫ (x : Space), p x * (Real.cos (cl (an g m x)) * u x)) ^ 2)
    linarith
def vv (g i:ℕ) (r:ℝ) := par g i 3*softCoulomb (mu g i) r-ZZ i/r
lemma dvl {n N l r h:ℝ} (r0:0<r) (a:l≤r) (b:r≤h) (c:l≤0→0≤n) (d:n≤N) : dv n l h≤N/r := by
  refine le_trans ?_ (div_le_div_of_nonneg_right d r0.le)
  --> ⊢ dv n l h ≤ n / r
  unfold dv; split_ifs with e
  --> e : l ≤ 0  ⊢ n / h ≤ n / r
  · have := c e; /-> this : 0 ≤ n -/ gcongr
  --> e : ¬l ≤ 0  ⊢ min (n / h) (n / l) ≤ n / r
  rcases le_total 0 n with f|f
  --> f : 0 ≤ n
  · apply min_le_of_left_le; /-> ⊢ n / h ≤ n / r -/ gcongr
  --> f : n ≤ 0
  · apply min_le_of_right_le; rw [div_le_div_iff₀ (by linarith) r0]; /-> ⊢ n * r ≤ n * l -/ nlinarith
lemma tml {g i} {l r h a p b:ℝ} (r0:0<r) (A:l≤r) (B:r≤h) (p0:0≤p) (C:a≤p) (D:p≤b) (z:0<par g i 0) (q:0<par g i 3) (G:l≤0→0≤a*par g i 0-ZZ i) : tm g i l h a b≤vv g i r-p*(LL g i-par g i 0/r) := by
  have L : 0≤LL g i := by unfold LL; /-> ⊢ 0 ≤ (par g i 0 / (↑(sh i) + 1)) ^ 2 / 2 -/ positivity
  have M : 0≤ mu g i := by unfold mu; /-> ⊢ 0 ≤ 1 / √(wd g + par g i 4) -/ positivity
  unfold tm vv; split_ifs with e
  --> e : l ≤ 1
  --> ⊢ dv (a * par g i 0 - ZZ i) l h - b * LL g i + par g i 3 * (erf (mu g i * h) / h) ≤ par g i 3 * softCoulomb (mu g i) r - ZZ i / r - p * (LL g i - par g i 0 / r)
  · have x := dvl (N:=p*par g i 0-ZZ i) r0 A B G (by gcongr)
    --> x : dv (a * par g i 0 - ZZ i) l h ≤ (p * par g i 0 - ZZ i) / r
    have y : softCoulomb (mu g i) h≤ softCoulomb (mu g i) r := by
      refine mul_le_mul_of_nonneg_left (intervalIntegral.integral_mono M (Continuous.intervalIntegrable (by fun_prop) _ _) (Continuous.intervalIntegrable (by fun_prop) _ _) fun t=>?_) (by positivity)
      --> t : ℝ  ⊢ Real.exp (-t ^ 2 * h ^ 2) ≤ Real.exp (-t ^ 2 * r ^ 2)
      simp only [neg_mul]; /-> ⊢ Real.exp (-(t ^ 2 * h ^ 2)) ≤ Real.exp (-(t ^ 2 * r ^ 2)) -/ gcongr
    rw [←softCoulomb_eq_erf _ (by linarith : h≠0)]
    --> ⊢ … + par g i 3 * softCoulomb (mu g i) h ≤ …
    linear_combination x+par g i 3*y+LL g i*D
  --> e : ¬l ≤ 1
  --> ⊢ dv (ml a b (par g i 0 - LL g i * h) - ZZ i + par g i 3 * erf (mu g i * l)) l h ≤ par g i 3 * softCoulomb (mu g i) r - ZZ i / r - p * (LL g i - par g i 0 / r)
  have x : ml a b (par g i 0-LL g i*h)≤p*(par g i 0-LL g i*r) := by
    refine le_trans (b:=p*(par g i 0-LL g i*h)) ?_ (by gcongr)
    --> ⊢ ml a b (par g i 0 - LL g i * h) ≤ p * (par g i 0 - LL g i * h)
    rcases le_total 0 (par g i 0-LL g i*h) with f|f
    --> f : 0 ≤ par g i 0 - LL g i * h
    · exact min_le_of_left_le (by gcongr)
    --> f : par g i 0 - LL g i * h ≤ 0
    · exact min_le_of_right_le (mul_le_mul_of_nonpos_right D f)
  have y : Numerics.erf (mu g i*l)≤Numerics.erf (mu g i*r) := by
    simpa [softCoulomb_eq_erf _ one_ne_zero] using softCoulomb_mono 1 (mul_le_mul_of_nonneg_left A M)
  refine (dvl (N:=p*(par g i 0-LL g i*r)-ZZ i+par g i 3*Numerics.erf (mu g i*r)) r0 A B (by intro; linarith) (by linear_combination x+par g i 3*y)).trans_eq ?_
  --> ⊢ (p * (par g i 0 - LL g i * r) - ZZ i + par g i 3 * erf (mu g i * r)) / r = …
  rw [softCoulomb_eq_erf _ r0.ne']; field_simp; /-> ⊢ p * (par g i 0 - LL g i * r) - ZZ i + par g i 3 * erf (r * mu g i) = par g i 3 * erf (r * mu g i) - ZZ i - p * (LL g i * r - par g i 0) -/ ring
lemma nrm (x:Space) : ‖x‖=√(x 0^2+x 1^2+x 2^2) := by simp [EuclideanSpace.norm_eq,Fin.sum_univ_three]
lemma cel (F:Lo.Facts) (g) (hg:g<2) (X:Space) (hX:∀i,X≠Cn g i) (x y z r:ℝ) (hr:‖X-!₂[x,y,z]‖≤r) (m) : m≤7→∀a p b c,0≤p→a≤p→p≤b→cell m g x y z r a b c=0→lev g≤c+∑i∈range m,vv g i ‖X-Cn g i‖-p*UU g m X := by
  induction m with
  --> ⊢ 0 ≤ 7 → ∀ (a p b c : ℝ), 0 ≤ p → a ≤ p → p ≤ b → cell 0 g x y z r a b c = 0 → lev g ≤ c + ∑ i ∈ range 0, vv g i ‖X - Cn g i‖ - p * UU g 0 X
  | zero => intro _ a p b c _ _ _ h; rw [cell] at h; /-> a✝³ : 0 ≤ 7;  a p b c : ℝ;  a✝² : 0 ≤ p;  a✝¹ : a ≤ p;  a✝ : p ≤ b -/ simpa [UU] using h
  | succ m ih =>
    --> ih : m ≤ 7 → ∀ (a p b c : ℝ), 0 ≤ p → a ≤ p → p ≤ b → cell m g x y z r a b c = 0 → lev g ≤ c + ∑ i ∈ range m, vv g i ‖X - Cn g i‖ - p * UU g m X
    --> ⊢ m + 1 ≤ 7 → ∀ (a p b c : ℝ), 0 ≤ p → a ≤ p → p ≤ b → cell (m + 1) g x y z r a b c = 0 → lev g ≤ c + ∑ i ∈ range (m + 1), vv g i ‖X - Cn g i‖ - p * UU g (m + 1) X
    intro hm a p b c p0 A B h
    --> hm : m + 1 ≤ 7;  a p b c : ℝ;  p0 : 0 ≤ p;  A : a ≤ p;  B : p ≤ b
    --> h : cell (m + 1) g x y z r a b c = 0
    obtain ⟨Z,k,q,-⟩ := F.1 g hg m hm
    --> Z : 0 < par g m 0;  k : 0 < par g m 1;  q : 0 < par g m 3
    have d : dis g m x y z=‖!₂[x,y,z]-Cn g m‖ := by rw [nrm]; /-> ⊢ dis g m x y z = √((!₂[x, y, z] - Cn g m).ofLp 0 ^ 2 + (!₂[x, y, z] - Cn g m).ofLp 1 ^ 2 + (!₂[x, y, z] - Cn g m).ofLp 2 ^ 2) -/ rfl
    have e := abs_norm_sub_norm_le (X-Cn g m) (!₂[x,y,z]-Cn g m)
    --> e : |‖X - Cn g m‖ - ‖!₂[x, y, z] - Cn g m‖| ≤ ‖X - Cn g m - (!₂[x, y, z] - Cn g m)‖
    rw [sub_sub_sub_cancel_right,←d,abs_le] at e
    --> e : -‖X - !₂[x, y, z]‖ ≤ ‖X - Cn g m‖ - dis g m x y z ∧ ‖X - Cn g m‖ - dis g m x y z ≤ ‖X - !₂[x, y, z]‖
    have l : dis g m x y z-r≤‖X-Cn g m‖ := by linarith [e.1]
    have u : ‖X-Cn g m‖≤dis g m x y z+r := by linarith [e.2]
    rw [cell] at h
    simp only [Nat.add_sub_cancel,Nat.add_one_ne_zero,if_false] at h
    set s := par g m 1*(dis g m x y z-r-par g m 2)
    set t := par g m 1*(dis g m x y z+r-par g m 2)
    have S : s≤an g m X := by unfold s an; /-> ⊢ par g m 1 * (dis g m x y z - r - par g m 2) ≤ par g m 1 * (‖X - Cn g m‖ - par g m 2) -/ gcongr
    have T : an g m X≤t := by unfold t an; /-> ⊢ par g m 1 * (‖X - Cn g m‖ - par g m 2) ≤ par g m 1 * (dis g m x y z + r - par g m 2) -/ gcongr
    have b0 := p0.trans B
    --> b0 : 0 ≤ b
    split_ifs at h with G
    --> G : ¬(dis g m x y z - r ≤ 0 ∧ a * (1 - SS t) * par g m 0 - ZZ m < 0)
    --> h : cell m g x y z r (a * SS s) (b * SS t) (c + tm g m (dis g m x y z - r) (dis g m x y z + r) (a * (1 - SS t)) (b * (1 - SS s)) - b * er (par g m 1) s t) = 0
    have I := ih (by omega) _ (p*SS (an g m X)) _ _ (mul_nonneg p0 (S0 _)) (mul_le_mul A (Sm S) (S0 _) p0) (mul_le_mul B (Sm T) (S0 _) b0) h
    --> I : lev g ≤ c + tm g m (dis g m x y z - r) (dis g m x y z + r) (a * (1 - SS t)) (b * (1 - SS s)) - b * er (par g m 1) s t + ∑ i ∈ range m, vv g i ‖X - Cn g i‖ - p * SS (an g m X) * UU g m X
    have J := tml (norm_pos_iff.2 (sub_ne_zero.2 (hX m))) l u (mul_nonneg p0 (S1 (an g m X))) (mul_le_mul A (sub_le_sub_left (Sm T) 1) (S1 _) p0) (mul_le_mul B (sub_le_sub_left (Sm S) 1) (S1 _) b0) Z q (fun a=>not_lt.1 fun b=>G ⟨a,b⟩)
    --> J : tm g m (dis g m x y z - r) (dis g m x y z + r) (a * (1 - SS t)) (b * (1 - SS s)) ≤ vv g m ‖X - Cn g m‖ - p * (1 - SS (an g m X)) * (LL g m - par g m 0 / ‖X - Cn g m‖)
    have K : p*Er g m X≤b*er (par g m 1) s t := by
      refine mul_le_mul B ?_ ?_ b0 <;> unfold Er er <;> split_ifs <;> first | positivity | linarith
    simp only [sum_range_succ,UU,Real.cos_sq',←Se,hy]
    --> ⊢ lev g ≤ c + (∑ i ∈ range m, vv g i ‖X - Cn g i‖ + vv g m ‖X - Cn g m‖) - p * ((1 - SS (an g m X)) * (LL g m - par g m 0 / ‖X - Cn g m‖) + SS (an g m X) * UU g m X + Er g m X)
    linarith
lemma tre (F:Lo.Facts) (g) (hg:g<2) (X:Space) (hX:∀i,X≠Cn g i) (n) : ∀x y z h,X 0∈Set.Icc x (x+h)→X 1∈Set.Icc y (y+h)→X 2∈Set.Icc z (z+h)→tree n g x y z h=0→lev g+UU g 7 X≤∑i∈range 7,vv g i ‖X-Cn g i‖ := by
  induction n using Nat.strong_induction_on with | _ n ih =>
  --> ih : ∀ m < n, ∀ (x : (fun x => ℝ) 0) (y : (fun x => ℝ) 1) (z : (fun x => ℝ) 2) (h : ℝ), X.ofLp 0 ∈ Set.Icc x (x + h) → X.ofLp 1 ∈ Set.Icc y (y + h) → X.ofLp 2 ∈ Set.Icc z (z + h) → tree m g x y z h = 0 → lev g + UU g 7 X ≤ ∑ i ∈ range 7, vv g i ‖X - Cn g i‖
  intro x y z h a b c H
  --> x y z h : ℝ;  a : X.ofLp 0 ∈ Set.Icc x (x + h);  b : X.ofLp 1 ∈ Set.Icc y (y + h)
  --> c : X.ofLp 2 ∈ Set.Icc z (z + h);  H : tree n g x y z h = 0
  rw [tree] at H; split_ifs at H with e f
  --> e : cell 7 g (x + h / 2) (y + h / 2) (z + h / 2) (0.86603 * h) 1 1 0 = 0;  H : 0 = 0
  · have Q {t x:ℝ} (a:t∈Set.Icc x (x+h)) : (t-(x+h/2))^2≤h^2/4 := by nlinarith [a.1,a.2]
    have := cel F g hg X hX _ _ _ _ (by
      --> ⊢ ‖X - !₂[x + h / 2, y + h / 2, z + h / 2]‖ ≤ 0.86603 * h
      rw [nrm,Real.sqrt_le_iff]
      --> ⊢ 0 ≤ 0.86603 * h ∧ (X - !₂[x + h / 2, y + h / 2, z + h / 2]).ofLp 0 ^ 2 + (X - !₂[x + h / 2, y + h / 2, z + h / 2]).ofLp 1 ^ 2 + (X - !₂[x + h / 2, y + h / 2, z + h / 2]).ofLp 2 ^ 2 ≤ (0.86603 * h) ^ 2
      refine ⟨by linarith [a.1,a.2],?_⟩
      --> ⊢ (X - !₂[x + h / 2, y + h / 2, z + h / 2]).ofLp 0 ^ 2 + (X - !₂[x + h / 2, y + h / 2, z + h / 2]).ofLp 1 ^ 2 + (X - !₂[x + h / 2, y + h / 2, z + h / 2]).ofLp 2 ^ 2 ≤ (0.86603 * h) ^ 2
      simp; linarith [Q a,Q b,Q c,sq_nonneg h]) 7 le_rfl 1 1 1 0 zero_le_one le_rfl le_rfl e
    --> this : lev g ≤ 0 + ∑ i ∈ range 7, vv g i ‖X - Cn g i‖ - 1 * UU g 7 X
    linarith
  --> e : ¬cell 7 g (x + h / 2) (y + h / 2) (z + h / 2) (0.86603 * h) 1 1 0 = 0;  f : ¬n = 0
  --> H : ∑ i ∈ range 2, ∑ j ∈ range 2, ∑ k ∈ range 2, tree (n - 1) g (x + ↑i * (h / 2)) (y + ↑j * (h / 2)) (z + ↑k * (h / 2)) (h / 2) = 0
  have Q {t x:ℝ} (a:t∈Set.Icc x (x+h)) : ∃i∈range 2,t∈Set.Icc (x+(i:ℕ)*(h/2)) (x+i*(h/2)+h/2) := by
    rcases le_total t (x+h/2) with l|l
    --> l : t ≤ x + h / 2
    · refine ⟨0,by simp,?_,?_⟩ <;> push_cast <;> linarith [a.1]
    --> l : x + h / 2 ≤ t
    · refine ⟨1,by simp,?_,?_⟩ <;> push_cast <;> linarith [a.2]
  obtain ⟨i,I,a⟩ := Q a
  --> i : ℕ;  I : i ∈ range 2;  a : X.ofLp 0 ∈ Set.Icc (x + ↑i * (h / 2)) (x + ↑i * (h / 2) + h / 2)
  obtain ⟨j,J,b⟩ := Q b
  --> j : ℕ;  J : j ∈ range 2;  b : X.ofLp 1 ∈ Set.Icc (y + ↑j * (h / 2)) (y + ↑j * (h / 2) + h / 2)
  obtain ⟨k,K,c⟩ := Q c
  --> k : ℕ;  K : k ∈ range 2;  c : X.ofLp 2 ∈ Set.Icc (z + ↑k * (h / 2)) (z + ↑k * (h / 2) + h / 2)
  simp only [sum_eq_zero_iff] at H
  --> H : ∀ i ∈ range 2, ∀ i_1 ∈ range 2, ∀ i_2 ∈ range 2, tree (n - 1) g (x + ↑i * (h / 2)) (y + ↑i_1 * (h / 2)) (z + ↑i_2 * (h / 2)) (h / 2) = 0
  exact ih (n-1) (by omega) _ _ _ _ a b c (H i I j J k K)
def VV (g:ℕ) (X:Space) := ∑i∈range 7,vv g i ‖X-Cn g i‖
lemma pw (F:Lo.Facts) (g) (hg:g<2) (X:Space) (hX:∀i,X≠Cn g i) : lev g+UU g 7 X≤VV g X := by
  by_cases h:∀j,|X j|<60
  --> h : ∀ (j : Fin 3), |X.ofLp j| < 60
  · have Q (j) : ∃i:ℕ,i<120∧X j∈Set.Icc (-60+(i:ℝ)) (-60+i+1) := by
      obtain ⟨a,b⟩ := abs_lt.1 (h j)
      --> a : -60 < X.ofLp j;  b : X.ofLp j < 60
      have p : 0≤X j+60 := by linarith
      exact ⟨⌊X j+60⌋₊,(Nat.floor_lt p).2 (by push_cast; linarith),by linarith [Nat.floor_le p],by linarith [Nat.lt_floor_add_one (X j+60)]⟩
    choose i a b using Q
    --> i : Fin 3 → ℕ;  a : ∀ (j : Fin 3), i j < 120
    --> b : ∀ (j : Fin 3), X.ofLp j ∈ Set.Icc (-60 + ↑(i j)) (-60 + ↑(i j) + 1)
    exact tre F g hg X hX 22 _ _ _ 1 (b 0) (b 1) (b 2) (F.2.2.1 g hg _ (a 2) _ (a 0) _ (a 1))
  --> h : ¬∀ (j : Fin 3), |X.ofLp j| < 60
  push Not at h
  --> h : ∃ j, 60 ≤ |X.ofLp j|
  obtain ⟨j,h⟩ := h
  --> j : Fin 3;  h : 60 ≤ |X.ofLp j|
  have R (i) (hi:i<7) : 50≤‖X-Cn g i‖ := by
    have a := (F.1 g hg i hi).2.2.2.2.2.2 j j.2
    --> a : |CC g i ↑j| ≤ 10
    have b : |X j-Cn g i j|≤‖X-Cn g i‖ := PiLp.norm_apply_le (X-Cn g i) j
    rw [show Cn g i j=CC g i j by fin_cases j <;> rfl] at b
    --> b : |X.ofLp j - CC g i ↑j| ≤ ‖X - Cn g i‖
    linarith [abs_sub_abs_le_abs_sub (X j) (CC g i j)]
  have U (m) : m≤7→UU g m X=0 := by
    induction m with
    --> ⊢ 0 ≤ 7 → UU g 0 X = 0
    | zero => intro; /-> a✝ : 0 ≤ 7 -/ rfl
    | succ m ih =>
      --> ih : m ≤ 7 → UU g m X = 0  ⊢ m + 1 ≤ 7 → UU g (m + 1) X = 0
      intro hm
      --> hm : m + 1 ≤ 7
      obtain ⟨-,k,-,-,-,a,-⟩ := F.1 g hg m hm
      --> k : 0 < par g m 1;  a : hpi ≤ par g m 1 * (50 - par g m 2)
      have t : hpi≤an g m X := a.trans (by unfold an; gcongr; /-> ⊢ 50 ≤ ‖X - Cn g m‖ -/ exact R m hm)
      rw [UU,ih (by omega),clb t,Er,er,if_pos t]; /-> ⊢ (Real.cos hpi ^ 2 * hy g m X + Real.sin hpi ^ 2 * 0 + if an g m X ≤ 0 then 0 else 0) = 0 -/ simp [hpi]
  have V : ∑i∈range 7,(0-ZZ i/50)≤VV g X := sum_le_sum fun i hi=>by
    --> i : ℕ;  hi : i ∈ range 7  ⊢ 0 - ZZ i / 50 ≤ vv g i ‖X - Cn g i‖
    rw [mem_range] at hi
    --> hi : i < 7
    exact sub_le_sub (mul_nonneg (F.1 g hg i hi).2.2.1.le (softCoulomb_nonneg (by unfold mu; positivity) _)) (div_le_div_of_nonneg_left (by unfold ZZ; split_ifs <;> norm_num) (by norm_num) (R i hi))
  norm_num [sum_range_succ,ZZ] at V
  --> V : -(3 / 10) ≤ VV g X
  linarith [U 7 le_rfl,(F.2.1 g hg).2]
theorem lower (F:Lo.Facts) (g) (hg:g<2) : low g≤(molecule 15 8 (nuc g)).groundEnergy := by
  have P := F.1 g hg
  --> P : ∀ i < 7, 0 < par g i 0 ∧ 0 < par g i 1 ∧ 0 < par g i 3 ∧ 0 < par g i 4 ∧ sh i < 2 ∧ hpi ≤ par g i 1 * (50 - par g i 2) ∧ ∀ j < 3, |CC g i j| ≤ 10
  obtain ⟨f,a,b⟩ := _root_.rank g 7 fun i h=>⟨(P i h).1,(P i h).2.1,(P i h).2.2.2.2.1⟩
  --> f : ℕ → Space → ℝ;  a : ∀ i < 7, Trial (f i) ∧ ∫ (x : Space), f i x ^ 2 ≤ 1
  --> b : ∀ (u : Space → ℝ), Trial u → 0 ≤ form₁ (UU g 7) u u + ∑ i ∈ range 7, ww g i * (∫ (x : Space), f i x * u x) ^ 2
  have W : Weight (VV g) := by unfold VV vv; /-> ⊢ Weight fun X => ∑ i ∈ range 7, (par g i 3 * softCoulomb (mu g i) ‖X - Cn g i‖ - ZZ i / ‖X - Cn g i‖) -/ fun_prop
  have W' := wU g 7
  --> W' : Weight (UU g 7)
  have O (u) (hu:Test u) : lev g*∫x,u x^2≤form₁ (VV g) u u+∑i∈range 7,ww g i*(∫x,f i x*u x)^2 := by
    have c := b u hu.trial
    --> c : 0 ≤ form₁ (UU g 7) u u + ∑ i ∈ range 7, ww g i * (∫ (x : Space), f i x * u x) ^ 2
    have d : ∫x,lev g*u x^2+UU g 7 x*u x^2≤∫x,VV g x*u x^2 := by
      refine integral_mono_ae (by fun_prop) (by fun_prop) ?_
      --> ⊢ (fun x => lev g * u x ^ 2 + UU g 7 x * u x ^ 2) ≤ᵐ[volume] fun x => VV g x * u x ^ 2
      filter_upwards [ae_all_iff.2 fun i=>volume.ae_ne (Cn g i)] with x h
      --> x : Space;  h : ∀ (i : ℕ), x ≠ Cn g i  ⊢ lev g * u x ^ 2 + UU g 7 x * u x ^ 2 ≤ VV g x * u x ^ 2
      linear_combination u x^2*pw F g hg x h
    rw [integral_add (by fun_prop) (by fun_prop),integral_const_mul] at d
    --> d : (lev g * ∫ (a : Space), u a ^ 2) + ∫ (a : Space), UU g 7 a * u a ^ 2 ≤ ∫ (x : Space), VV g x * u x ^ 2
    rw [form₁_self W' hu.trial] at c
    --> c : 0 ≤ ((∫ (x : Space), gradSq u x) / 2 + ∫ (x : Space), UU g 7 x * u x ^ 2) + …
    rw [form₁_self W hu.trial]; /-> ⊢ lev g * ∫ (x : Space), u x ^ 2 ≤ ((∫ (x : Space), gradSq u x) / 2 + ∫ (x : Space), VV g x * u x ^ 2) + … -/ linarith
  refine (regular_molecule _ _ _).le_groundEnergy_iff.2 fun ψ t p=>?_
  --> ψ : (Fin 15 → Space) → ℝ;  t : Test ψ;  p : (molecule 15 8 (nuc g)).Allowed ψ
  --> ⊢ low g * ∫ (x : Fin 15 → Space), ψ x ^ 2 ≤ (molecule 15 8 (nuc g)).energy ψ
  have S (s) := filling_squares (up:=8) s (by omega) p t W (fun i h=>(a i (mem_range.1 h)).1.rapid) (fun i _=>by unfold ww; positivity) O
  --> S : ∀ (s : ℕ), (↑(spinCount 15 8 s) * lev g - ∑ a ∈ range 7, ww g a * ∫ (y : Space), f a y ^ 2) * ∫ (x : Config 15), ψ x ^ 2 ≤ ∑ i with spin 8 i = s, ((∫ (x : Config 15), gradSqOf i ψ x) / 2 + ∫ (x : Config 15), VV g (x i) * ψ x ^ 2)
  have A := add_spins (S 0) (S 1)
  --> A : ((↑(spinCount 15 8 0) * lev g - ∑ a ∈ range 7, ww g a * ∫ (y : Space), f a y ^ 2) * ∫ (x : Config 15), ψ x ^ 2) + (↑(spinCount 15 8 1) * lev g - ∑ a ∈ range 7, ww g a * ∫ (y : Space), f a y ^ 2) * ∫ (x : Config 15), ψ x ^ 2 ≤ ∑ i, ((∫ (x : Config 15), gradSqOf i ψ x) / 2 + ∫ (x : Config 15), VV g (x i) * ψ x ^ 2)
  have B : ∑i∈range 7,ww g i*∫x,f i x^2≤∑i∈range 7,ww g i := sum_le_sum fun i h=>mul_le_of_le_one_right (by unfold ww; positivity) (a i (mem_range.1 h)).2
  have B := mul_le_mul_of_nonneg_right B (show 0≤∫x,ψ x^2 by positivity)
  --> B : (∑ i ∈ range 7, ww g i * ∫ (x : Space), f i x ^ 2) * ∫ (x : Fin 15 → Space), ψ x ^ 2 ≤ (∑ i ∈ range 7, ww g i) * ∫ (x : Fin 15 → Space), ψ x ^ 2
  unfold low
  --> ⊢ (15 * lev g - 2 * ∑ i ∈ range 7, ww g i + (NR g - 15 * (1 / √(2 * Real.pi * wd g)) - JJ g / 2)) * ∫ (x : Fin 15 → Space), ψ x ^ 2 ≤ (molecule 15 8 (nuc g)).energy ψ
  generalize hc : NR g-15*(1/√(2*Real.pi*wd g))-JJ g/2=c
  --> c : ℝ;  hc : NR g - 15 * (1 / √(2 * Real.pi * wd g)) - JJ g / 2 = c
  --> ⊢ (… + c) * ∫ (x : Fin 15 → Space), ψ x ^ 2 ≤ (molecule 15 8 (nuc g)).energy ψ
  have C (x:Config 15) : c+∑i,VV g (x i)≤(molecule 15 8 (nuc g)).potential x ∨ ¬∀i j,i≠j→x i≠x j := by
    refine or_iff_not_imp_right.2 fun h=>?_
    --> h : ¬¬∀ (i j : Fin 15), i ≠ j → x i ≠ x j
    --> ⊢ c + ∑ i, VV g (x i) ≤ (molecule 15 8 (nuc g)).potential x
    rw [not_not] at h
    --> h : ∀ (i j : Fin 15), i ≠ j → x i ≠ x j
    have o := (onsager_clouds x (w:=fun _=>wd g) (fun _=>(F.2.1 g hg).1) (range 7) (par g · 3) (Cn g) (v:=(par g · 4)) fun i h=>(P i (mem_range.1 h)).2.2.2.1).trans (sum_le_sum fun i _=>sum_le_sum fun j hj=>softCoulomb_le _ (norm_pos_iff.2 (sub_ne_zero.2 (h i j (mem_Iio.1 hj).ne'))))
    --> o : ∑ i, (∑ a ∈ range 7, par g a 3 * softCoulomb (1 / √(wd g + par g a 4)) ‖x i - Cn g a‖ - 1 / √(2 * Real.pi * wd g)) - (∑ a ∈ range 7, ∑ b ∈ range 7, par g a 3 * softCoulomb (1 / √(par g a 4 + par g b 4)) ‖Cn g a - Cn g b‖ * par g b 3) / 2 ≤ ∑ i, ∑ i_1 < i, 1 / ‖x i - x i_1‖
    have j : JJ g=∑a∈range 7,∑b∈range 7,par g a 3*softCoulomb (1/√(par g a 4+par g b 4)) ‖Cn g a-Cn g b‖*par g b 3 := by
      refine sum_congr rfl fun a _=>sum_congr rfl fun b _=>?_
      --> a : ℕ;  x✝¹ : a ∈ range 7;  b : ℕ;  x✝ : b ∈ range 7
      --> ⊢ par g a 3 * sof (1 / √(par g a 4 + par g b 4)) ((CC g a 0 - CC g b 0) ^ 2 + (CC g a 1 - CC g b 1) ^ 2 + (CC g a 2 - CC g b 2) ^ 2) * par g b 3 = …
      rw [softCoulomb_eq_boys,nrm,Real.sq_sqrt (by positivity)]; /-> ⊢ … = par g a 3 * (2 * (1 / √(par g a 4 + par g b 4)) / √Real.pi * boys 0 ((1 / √(par g a 4 + par g b 4)) ^ 2 * ((Cn g a - Cn g b).ofLp 0 ^ 2 + (Cn g a - Cn g b).ofLp 1 ^ 2 + (Cn g a - Cn g b).ofLp 2 ^ 2))) * par g b 3 -/ rfl
    have z (y:Space) : ((nuc g).map fun n=>n.1/‖y-n.2‖).sum=∑i∈range 7,ZZ i/‖y-Cn g i‖ := by
      rw [nuc,sum_nucleiOf]; simp [sum_range_succ,ZZ,ZN,Cn,CC]; /-> ⊢ 3 / ‖y - !₂[XX g 0 0, XX g 0 1, XX g 0 2]‖ + 7 / ‖y - !₂[XX g 1 0, XX g 1 1, XX g 1 2]‖ + 4 / ‖y - !₂[XX g 2 0, XX g 2 1, XX g 2 2]‖ + ‖y - !₂[XX g 3 0, XX g 3 1, XX g 3 2]‖⁻¹ = 4 / ‖y - !₂[XX g 2 0, XX g 2 1, XX g 2 2]‖ + 3 / ‖y - !₂[XX g 0 0, XX g 0 1, XX g 0 2]‖ + ‖y - !₂[XX g 3 0, XX g 3 1, XX g 3 2]‖⁻¹ + 7 / ‖y - !₂[XX g 1 0, XX g 1 1, XX g 1 2]‖ -/ ring
    have n : nuclearRepulsion (nuc g)=NR g := nuclearRepulsion_nucleiOf
    simp only [molecule,coulomb,z,n,VV,vv,mu,sum_sub_distrib,sum_const,card_univ,Fintype.card_fin,nsmul_eq_mul,Nat.cast_ofNat] at o ⊢
    --> o : ∑ x_1, ∑ a ∈ range 7, par g a 3 * softCoulomb (1 / √(wd g + par g a 4)) ‖x x_1 - Cn g a‖ - 15 * (1 / √(2 * Real.pi * wd g)) - … ≤ ∑ i, ∑ i_1 < i, 1 / ‖x i - x i_1‖
    --> ⊢ c + (∑ x_1, ∑ x_2 ∈ range 7, par g x_2 3 * softCoulomb (1 / √(wd g + par g x_2 4)) ‖x x_1 - Cn g x_2‖ - ∑ x_1, ∑ x_2 ∈ range 7, ZZ x_2 / ‖x x_1 - Cn g x_2‖) ≤ ∑ x_1, ∑ j < x_1, 1 / ‖x x_1 - x j‖ - ∑ x_1, ∑ i ∈ range 7, ZZ i / ‖x x_1 - Cn g i‖ + NR g
    linarith
  have w := Weight.molecule (N:=15) 8 (nuc g)
  --> w : Weight (molecule 15 8 (nuc g)).potential
  have I (i:Fin 15) : Integrable fun x:Config 15=>VV g (x i)*ψ x^2 := by unfold VV vv; /-> ⊢ Integrable (fun x => (∑ i_1 ∈ range 7, (par g i_1 3 * softCoulomb (mu g i_1) ‖x i - Cn g i_1‖ - ZZ i_1 / ‖x i - Cn g i_1‖)) * ψ x ^ 2) volume -/ fun_prop
  have J := integrable_finsetSum univ fun i _=>I i
  --> J : Integrable (fun a => ∑ i, VV g (a i) * ψ a ^ 2) volume
  have K : Integrable fun x=>c*ψ x^2 := by fun_prop
  have D : ∫x,c*ψ x^2+∑i,VV g (x i)*ψ x^2≤∫x,(molecule 15 8 (nuc g)).potential x*ψ x^2 := by
    refine integral_mono_ae (K.add J) (by fun_prop) ?_
    --> ⊢ (fun x => …) ≤ᵐ[volume] fun x => …
    filter_upwards [ae_distinct] with x h
    --> x : Fin 15 → Space;  h : ∀ (i j : Fin 15), i ≠ j → x i ≠ x j
    --> ⊢ c * ψ x ^ 2 + ∑ i, VV g (x i) * ψ x ^ 2 ≤ (molecule 15 8 (nuc g)).potential x * ψ x ^ 2
    rw [←sum_mul]
    --> ⊢ c * ψ x ^ 2 + (∑ i, VV g (x i)) * ψ x ^ 2 ≤ (molecule 15 8 (nuc g)).potential x * ψ x ^ 2
    linear_combination ψ x^2*(C x).resolve_right (not_not.2 h)
  rw [integral_add K J,integral_const_mul,integral_finsetSum _ fun i _=>I i] at D
  --> D : (c * ∫ (a : Fin 15 → Space), ψ a ^ 2) + ∑ i, ∫ (a : Config 15), VV g (a i) * ψ a ^ 2 ≤ …
  rw [energy_eq w t.trial]
  --> ⊢ … ≤ ∑ i, (∫ (x : Config 15), gradSqOf i ψ x) / (2 * (molecule 15 8 (nuc g)).mass i) + ∫ (x : Fin 15 → Space), (molecule 15 8 (nuc g)).potential x * ψ x ^ 2
  simp only [show ∀i,(molecule 15 8 (nuc g)).mass i=1 from fun _=>rfl,mul_one]
  --> ⊢ … ≤ ∑ x, (∫ (x_1 : Config 15), gradSqOf x ψ x_1) / 2 + …
  norm_num [spinCount,sum_add_distrib] at A
  --> A : ((8 * lev g - …) * ∫ (x : Config 15), ψ x ^ 2) + (7 * lev g - …) * ∫ (x : Config 15), ψ x ^ 2 ≤ ∑ x, (∫ (x_1 : Config 15), gradSqOf x ψ x_1) / 2 + ∑ x, ∫ (x_1 : Config 15), VV g (x_1 x) * ψ x_1 ^ 2
  linarith
end
end

-- Module Main
def Main.Facts : Prop :=
  ((-(30.11521 : ℝ)) < ((Numerics.«low» (0 : ℕ)) - (Numerics.«upp» (1 : ℕ)))) ∧
  (((Numerics.«upp» (0 : ℕ)) - (Numerics.«low» (1 : ℕ))) < (31.69524 : ℝ)) ∧
  True
theorem Facts.Up (h : _root_.Facts) : Up.Facts :=
  ⟨h.1, h.2.1, trivial⟩
theorem Facts.Lo (h : _root_.Facts) : Lo.Facts :=
  ⟨h.2.2.1, h.2.2.2.1, h.2.2.2.2.1, trivial⟩
theorem Facts.Main (h : _root_.Facts) : Main.Facts :=
  ⟨h.2.2.2.2.2.1, h.2.2.2.2.2.2.1, trivial⟩
section
theorem main : Facts → Claim (-30.11521) ∧ ¬Claim (31.69524) := by
  intro h
  --> h : Facts
  have a := lower h.Lo 0 (by omega)
  --> a : Numerics.low 0 ≤ (molecule 15 8 (nuc 0)).groundEnergy
  have b := lower h.Lo 1 (by omega)
  --> b : Numerics.low 1 ≤ (molecule 15 8 (nuc 1)).groundEnergy
  have c := upper h.Up 0 (by omega)
  --> c : (molecule 15 8 (nuc 0)).groundEnergy ≤ Numerics.upp 0
  have d := upper h.Up 1 (by omega)
  --> d : (molecule 15 8 (nuc 1)).groundEnergy ≤ Numerics.upp 1
  rw [show nuc 0 = geometryA from rfl] at a c
  --> a : Numerics.low 0 ≤ (molecule 15 8 geometryA).groundEnergy
  --> c : (molecule 15 8 geometryA).groundEnergy ≤ Numerics.upp 0
  rw [show nuc 1 = geometryB from rfl] at b d
  --> b : Numerics.low 1 ≤ (molecule 15 8 geometryB).groundEnergy
  --> d : (molecule 15 8 geometryB).groundEnergy ≤ Numerics.upp 1
  obtain ⟨e,f⟩ := h.Main
  --> e : -30.11521 < Numerics.low 0 - Numerics.upp 1
  --> f : Numerics.upp 0 - Numerics.low 1 < 31.69524 ∧ True
  unfold Claim quantity
  --> ⊢ -30.11521 ≤ (molecule 15 8 geometryA).groundEnergy - (molecule 15 8 geometryB).groundEnergy ∧ ¬31.69524 ≤ (molecule 15 8 geometryA).groundEnergy - (molecule 15 8 geometryB).groundEnergy
  constructor <;> linarith
end
```
